# Energy of the cluster Be₂H₆²⁺: bounds proved in Lean

## Problem

I want rigorous lower and upper bounds on the ground-state energy of the cluster Be₂H₆²⁺, in hartree. It has 12 electrons, whose total spin is free. The Hamiltonian is the nonrelativistic Coulomb one, with fixed point nuclei, and the energy includes their repulsion. The Lean file below gives their positions in bohr.

## Result

The exact value is between -168.83 and 21.42.

## The claim in Lean 4

```lean
import Mathlib

open MeasureTheory

abbrev Space := EuclideanSpace ℝ (Fin 3)

/-- `N` quantum particles: their masses, their potential energy, and a condition on their wave function. -/
structure Particles (N : ℕ) where
  mass : Fin N → ℝ
  potential : (Fin N → Space) → ℝ
  Allowed : ((Fin N → Space) → ℝ) → Prop

def Particles.IsState {N : ℕ} (S : Particles N) (ψ : (Fin N → Space) → ℝ) : Prop :=
  ContDiff ℝ (⊤ : ℕ∞) ψ ∧ HasCompactSupport ψ ∧ S.Allowed ψ ∧ ∫ x, ψ x ^ 2 = 1

noncomputable def kinetic {N : ℕ} (mass : Fin N → ℝ) (ψ : (Fin N → Space) → ℝ)
    (x : Fin N → Space) : ℝ :=
  ∑ i, ∑ k, fderiv ℝ ψ x (Pi.single i (EuclideanSpace.single k 1)) ^ 2 / (2 * mass i)

noncomputable def Particles.energy {N : ℕ} (S : Particles N) (ψ : (Fin N → Space) → ℝ) : ℝ :=
  ∫ x, (kinetic S.mass ψ x + S.potential x * ψ x ^ 2)

noncomputable def Particles.groundEnergy {N : ℕ} (S : Particles N) : ℝ :=
  sInf (S.energy '' {ψ | S.IsState ψ})

/-- The Pauli principle for electrons, of which the first `up` have spin up and the rest spin down. -/
def Pauli {N : ℕ} (up : ℕ) (ψ : (Fin N → Space) → ℝ) : Prop :=
  ∀ i j : Fin N, i ≠ j → (i.val < up ↔ j.val < up) → ∀ x, ψ (x ∘ Equiv.swap i j) = -ψ x

/-- The Coulomb energy of electrons at `x`, among nuclei given as (charge, position). -/
noncomputable def coulomb {N : ℕ} (nuclei : List (ℝ × Space)) (x : Fin N → Space) : ℝ :=
  ∑ i, ((∑ j ∈ Finset.Iio i, 1 / ‖x i - x j‖) - (nuclei.map fun n => n.1 / ‖x i - n.2‖).sum)

/-- The Coulomb repulsion of the nuclei, with each pair counted once. -/
noncomputable def nuclearRepulsion : List (ℝ × Space) → ℝ
  | [] => 0
  | n :: rest => (rest.map fun m => n.1 * m.1 / ‖n.2 - m.2‖).sum + nuclearRepulsion rest

/-- `N` electrons, `up` of them with spin up, among fixed nuclei. -/
noncomputable def molecule (N up : ℕ) (nuclei : List (ℝ × Space)) : Particles N where
  mass _ := 1
  potential x := coulomb nuclei x + nuclearRepulsion nuclei
  Allowed := Pauli up

/-- The same particles, with a further condition on their wave function. -/
def Particles.restrict {N : ℕ} (S : Particles N) (P : ((Fin N → Space) → ℝ) → Prop) : Particles N :=
  { S with Allowed := fun ψ => S.Allowed ψ ∧ P ψ }

/-- The same particles, with `V` added to their potential energy. -/
def Particles.perturb {N : ℕ} (S : Particles N) (V : (Fin N → Space) → ℝ) : Particles N :=
  { S with potential := fun x => S.potential x + V x }

/-- The energy levels, by the min-max principle. They are counted from 0, with multiplicity. -/
noncomputable def Particles.level {N : ℕ} (S : Particles N) (k : ℕ) : ℝ :=
  sInf {E | ∃ ψ : Fin (k + 1) → (Fin N → Space) → ℝ, ∀ c : Fin (k + 1) → ℝ, ∑ a, c a ^ 2 = 1 →
    S.IsState (∑ a, c a • ψ a) ∧ S.energy (∑ a, c a • ψ a) ≤ E}

noncomputable def mean {N : ℕ} (f ψ : (Fin N → Space) → ℝ) : ℝ :=
  ∫ x, f x * ψ x ^ 2

/-- The value of `A` in the ground state, or its least value if there are several: the lower limit of
`A ψ` as the energy of `ψ` tends to the lowest. -/
noncomputable def Particles.groundValue {N : ℕ} (S : Particles N) (A : ((Fin N → Space) → ℝ) → ℝ) : ℝ :=
  sSup {a | ∃ ε > 0, ∀ ψ, S.IsState ψ → S.energy ψ ≤ S.groundEnergy + ε → a ≤ A ψ}

noncomputable def nuclei : List (ℝ × Space) :=
  [(4, !₂[0, 0, 1.865]), (4, !₂[0, 0, -1.864]), (1, !₂[0.015, -2.027, 0.002]),
   (1, !₂[0.052, 0.751, -4.795]), (1, !₂[-0.011, 0.753, 4.792]), (1, !₂[-0.015, 2.027, 0.002]),
   (1, !₂[0.011, -0.753, 4.792]), (1, !₂[-0.052, -0.751, -4.795])]

noncomputable def quantity : ℝ :=
  (molecule 12 6 nuclei).groundEnergy

def Claim (bound : ℝ) : Prop :=
  bound ≤ quantity
```

## Numerical facts

These assertions were checked in ball arithmetic. The proof assumes them, as the proposition `Facts` about exact real numbers, with their definitions in the namespace `Numerics`. A body of `...` stands for an array in the certificate.

```python
def d(a:Nat,b:Nat)->Real:
    return ((0 if b==0 else 372 if b==1 else 275 if b==2 else 670 if b==3 else 302 if b==4 else 275 if b==5 else 302 if b==6 else 670) if a==0 else (372 if b==0 else 0 if b==1 else 275 if b==2 else 302 if b==3 else 669 if b==4 else 275 if b==5 else 669 if b==6 else 302) if a==1 else (275 if b==0 else 275 if b==1 else 0 if b==2 else 554 if b==3 else 553 if b==4 else 405 if b==5 else 495 if b==6 else 496) if a==2 else (670 if b==0 else 302 if b==1 else 554 if b==2 else 0 if b==3 else 958 if b==4 else 496 if b==5 else 970 if b==6 else 150) if a==3 else (302 if b==0 else 669 if b==1 else 553 if b==2 else 958 if b==3 else 0 if b==4 else 495 if b==5 else 150 if b==6 else 970) if a==4 else (275 if b==0 else 275 if b==1 else 405 if b==2 else 496 if b==3 else 495 if b==4 else 0 if b==5 else 553 if b==6 else 554) if a==5 else (302 if b==0 else 669 if b==1 else 495 if b==2 else 970 if b==3 else 150 if b==4 else 553 if b==5 else 0 if b==6 else 958) if a==6 else (670 if b==0 else 302 if b==1 else 496 if b==2 else 150 if b==3 else 970 if b==4 else 554 if b==5 else 958 if b==6 else 0))
def z(a:Nat)->Real:
    return 4 if a<2 else 1
def f(r:Real)->Real:
    return 1/(1+r**2)
def l(a:Nat,b:Nat,k:Nat)->Real:
    return max(real(k),d(a,b)-k-1)/100
def m(r:Real)->Real:
    return max(r,1)*f(max(r,1))
def u(a:Nat,b:Nat,k:Nat)->Real:
    return min(m(l(a,b,k)),(real(k)+1)/100) if a==b and k<500 else m(l(a,b,k))
assert all(sum(z(b)*f(l(a,b,k)) for b in range(8))**2/2+sum(z(b)*(u(a,b,k)*(1+f(l(a,b,k)))) for b in range(8))<=15.84 for a in range(8) for k in range(501))
```

## Proof

Comments that start with `-->` or `/->` are Lean's own output: what is new in the first goal and its hypotheses before the next tactic, apart from very long entries. In them, … is a subterm that hasn't changed since that goal or hypothesis was last shown.

```lean
open Numerics Filter Topology
noncomputable section
def P : Fin 8 → Space := ![!₂[0, 0, 1.865],!₂[0, 0, -1.864],!₂[0.015, -2.027, 0.002],!₂[0.052, 0.751, -4.795],!₂[-0.011, 0.753, 4.792],!₂[-0.015, 2.027, 0.002],!₂[0.011, -0.753, 4.792],!₂[-0.052, -0.751, -4.795]]
set_option maxHeartbeats 2000000 in
lemma zp (a) : 0≤ z a := by unfold z; /-> ⊢ 0 ≤ ↑(if a < 2 then 4 else 1) -/ split_ifs <;> norm_num
set_option maxHeartbeats 2000000 in
lemma fp (r) : 0≤ f r := by unfold f; /-> ⊢ 0 ≤ 1 / (1 + r ^ 2) -/ positivity
set_option maxHeartbeats 2000000 in
lemma dd (a b : Fin 8) : d a b/100≤ ‖P a-P b‖ := by
 rw [EuclideanSpace.norm_eq]
 --> ⊢ d ↑a ↑b / 100 ≤ √(∑ i, ‖(P a - P b).ofLp i‖ ^ 2)
 apply Real.le_sqrt_of_sq_le
 --> ⊢ (d ↑a ↑b / 100) ^ 2 ≤ ∑ i, ‖(P a - P b).ofLp i‖ ^ 2
 fin_cases a <;> fin_cases b <;> simp [P,d,Fin.sum_univ_three] <;> norm_num
set_option maxHeartbeats 2000000 in
lemma geo (H:Facts) (y:Space) : (∑b:Fin 8,z b*f ‖y-P b‖)^2/2+∑b:Fin 8,z b*(‖y-P b‖*f ‖y-P b‖*(1+f ‖y-P b‖))≤ 15.84 := by
 obtain ⟨a,ha⟩ := Finite.exists_min fun a=>‖y-P a‖
 --> a : Fin 8;  ha : ∀ (x : Fin 8), ‖y - P a‖ ≤ ‖y - P x‖
 obtain ⟨k,k0,k1,k2⟩ : ∃k:ℕ,k<501 ∧ k≤ 100*‖y-P a‖ ∧ (k<500 → 100*‖y-P a‖<k+1) := by
  refine ⟨min 500 ⌊100*‖y-P a‖⌋₊,by omega,(Nat.le_floor_iff (by positivity)).1 (min_le_right _ _),fun h=>?_⟩
  --> h : min 500 ⌊100 * ‖y - P a‖⌋₊ < 500  ⊢ 100 * ‖y - P a‖ < ↑(min 500 ⌊100 * ‖y - P a‖⌋₊) + 1
  rw [min_eq_right (by omega)]; /-> ⊢ 100 * ‖y - P a‖ < ↑⌊100 * ‖y - P a‖⌋₊ + 1 -/ exact Nat.lt_floor_add_one _
 have L (b:Fin 8) : l a b k≤ ‖y-P b‖ := by
  have t := norm_sub_le_norm_sub_add_norm_sub (P a) y (P b)
  --> t : ‖P a - P b‖ ≤ ‖P a - y‖ + ‖y - P b‖
  rw [norm_sub_rev _ y] at t
  --> t : ‖P a - P b‖ ≤ ‖y - P a‖ + ‖y - P b‖
  unfold l
  --> ⊢ max (↑k) (d ↑a ↑b - ↑k - 1) / 100 ≤ ‖y - P b‖
  rw [div_le_iff₀ (by norm_num)]
  --> ⊢ max (↑k) (d ↑a ↑b - ↑k - 1) ≤ ‖y - P b‖ * 100
  refine max_le (by linarith [ha b]) ?_
  --> ⊢ d ↑a ↑b - ↑k - 1 ≤ ‖y - P b‖ * 100
  by_cases h:k<500
  --> h : k < 500
  · linarith [k2 h,dd a b]
  --> h : ¬k < 500
  have : (500:ℝ)≤ k := by exact_mod_cast not_lt.1 h
  have : d a b≤ 1000 := by fin_cases a <;> fin_cases b <;> norm_num [d]
  linarith [ha b]
 have A (b:Fin 8) : f ‖y-P b‖≤ f (l a b k) := by
  have : 0≤ l a b k := by unfold l; /-> ⊢ 0 ≤ max (↑k) (d ↑a ↑b - ↑k - 1) / 100 -/ positivity
  unfold f; gcongr; /-> ⊢ l (↑a) (↑b) k ≤ ‖y - P b‖ -/ exact L b
 have M (s r:ℝ) (h:s≤ r) : r*f r≤ m s := by
  simp only [m,f,mul_one_div]
  --> ⊢ r / (1 + r ^ 2) ≤ max s 1 / (1 + max s 1 ^ 2)
  rw [div_le_div_iff₀ (by positivity) (by positivity)]
  --> ⊢ r * (1 + max s 1 ^ 2) ≤ max s 1 * (1 + r ^ 2)
  rcases le_total s 1 with g|g
  --> g : s ≤ 1
  · rw [max_eq_right g]; /-> ⊢ r * (1 + 1 ^ 2) ≤ 1 * (1 + r ^ 2) -/ nlinarith [sq_nonneg (r-1)]
  --> g : 1 ≤ s
  rw [max_eq_left g]; /-> ⊢ r * (1 + s ^ 2) ≤ s * (1 + r ^ 2) -/ nlinarith [mul_nonneg (sub_nonneg.2 h) (show 0≤ r*s-1 by nlinarith)]
 have B (b:Fin 8) : ‖y-P b‖*f ‖y-P b‖≤ u a b k := by
  unfold u; split_ifs with h
  --> h : ↑a = ↑b ∧ k < 500  ⊢ ‖y - P b‖ * f ‖y - P b‖ ≤ min (m (l (↑a) (↑b) k)) ((↑k + 1) / 100)
  · refine le_min (M _ _ (L b)) ?_
    --> ⊢ ‖y - P b‖ * f ‖y - P b‖ ≤ (↑k + 1) / 100
    rw [←Fin.ext h.1,f,mul_one_div]
    --> ⊢ ‖y - P a‖ / (1 + ‖y - P a‖ ^ 2) ≤ (↑k + 1) / 100
    exact (div_le_self (norm_nonneg _) (by simp)).trans (by linarith [k2 h.2])
  --> h : ¬(↑a = ↑b ∧ k < 500)  ⊢ ‖y - P b‖ * f ‖y - P b‖ ≤ m (l (↑a) (↑b) k)
  exact M _ _ (L b)
 have h := H.1 a (by simp) k (by simpa using k0)
 --> h : (∑ b ∈ Finset.range 8, z b * f (l (↑a) b k)) ^ 2 / 2 + ∑ b ∈ Finset.range 8, z b * (u (↑a) b k * (1 + f (l (↑a) b k))) ≤ 15.84
 simp only [Finset.sum_range] at h
 --> h : (∑ i, z ↑i * f (l (↑a) (↑i) k)) ^ 2 / 2 + ∑ i, z ↑i * (u (↑a) (↑i) k * (1 + f (l (↑a) (↑i) k))) ≤ 15.84
 refine le_trans ?_ (h.trans (by norm_num))
 --> ⊢ … ≤ (∑ i, z ↑i * f (l (↑a) (↑i) k)) ^ 2 / 2 + ∑ i, z ↑i * (u (↑a) (↑i) k * (1 + f (l (↑a) (↑i) k)))
 refine add_le_add ?_ (Finset.sum_le_sum fun b _=>mul_le_mul_of_nonneg_left (mul_le_mul_of_nonneg (B b) (by linarith [A b]) (mul_nonneg (norm_nonneg _) (fp _)) (by linarith [fp (l a b k)])) (zp _))
 --> ⊢ (∑ b, z ↑b * f ‖y - P b‖) ^ 2 / 2 ≤ (∑ i, z ↑i * f (l (↑a) (↑i) k)) ^ 2 / 2
 gcongr with b
 --> ⊢ 0 ≤ ∑ b, z ↑b * f ‖y - P b‖
 exacts [Finset.sum_nonneg fun b _=>mul_nonneg (zp _) (fp _),zp _,A b]
def hh (e q:ℝ) := (√(q+e))⁻¹*(1+q)⁻¹
def hd (e q:ℝ) := -hh e q*(1/(2*√(q+e)^2)+1/(1+q))
set_option maxHeartbeats 2000000 in
lemma der {e q:ℝ} (he:0<e) (h:0≤ q) : HasDerivAt (hh e) (hd e q) q := by
 have : 0<q+e := by positivity
 refine (((((hasDerivAt_id' q).add_const e).sqrt this.ne').fun_inv (by positivity)).fun_mul (((hasDerivAt_id' q).const_add 1).fun_inv (by positivity))).congr_deriv ?_
 --> ⊢ -(1 / (2 * √(q + e))) / √(q + e) ^ 2 * (1 + q)⁻¹ + (√(q + e))⁻¹ * (-1 / (1 + q) ^ 2) = hd e q
 unfold hd hh; field_simp; /-> ⊢ -(1 + q) + -(2 * √(q + e) ^ 2) = -(1 + q + 2 * √(q + e) ^ 2) -/ ring
set_option maxHeartbeats 2000000 in
lemma rad {e r:ℝ} (he:0<e) (h:0≤ r) : |hh e (r^2)| *r≤ f r ∧ 2*((√(r^2+e))⁻¹-r*f r*(1+f r))≤ 3*hh e (r^2)+2*hd e (r^2)*r^2 := by
 have a : r≤ √(r^2+e) := Real.le_sqrt_of_sq_le (by linarith)
 have b : 0<√(r^2+e) := by positivity
 unfold hd hh f
 --> ⊢ |(√(r ^ 2 + e))⁻¹ * (1 + r ^ 2)⁻¹| * r ≤ 1 / (1 + r ^ 2) ∧ 2 * ((√(r ^ 2 + e))⁻¹ - r * (1 / (1 + r ^ 2)) * (1 + 1 / (1 + r ^ 2))) ≤ 3 * ((√(r ^ 2 + e))⁻¹ * (1 + r ^ 2)⁻¹) + 2 * (-((√(r ^ 2 + e))⁻¹ * (1 + r ^ 2)⁻¹) * (1 / (2 * √(r ^ 2 + e) ^ 2) + 1 / (1 + r ^ 2))) * r ^ 2
 generalize √(r^2+e)=s at *
 --> s : ℝ;  a : r ≤ s;  b : 0 < s
 --> ⊢ |s⁻¹ * (1 + r ^ 2)⁻¹| * r ≤ 1 / (1 + r ^ 2) ∧ 2 * (s⁻¹ - …) ≤ 3 * (s⁻¹ * (1 + r ^ 2)⁻¹) + 2 * (-(s⁻¹ * (1 + r ^ 2)⁻¹) * (1 / (2 * s ^ 2) + 1 / (1 + r ^ 2))) * r ^ 2
 constructor
 --> ⊢ |s⁻¹ * (1 + r ^ 2)⁻¹| * r ≤ 1 / (1 + r ^ 2)
 · rw [abs_of_pos (by positivity)]; field_simp; /-> ⊢ r ≤ s -/ exact a
 --> ⊢ 2 * (s⁻¹ - r * (1 / (1 + r ^ 2)) * (1 + 1 / (1 + r ^ 2))) ≤ 3 * (s⁻¹ * (1 + r ^ 2)⁻¹) + 2 * (-(s⁻¹ * (1 + r ^ 2)⁻¹) * (1 / (2 * s ^ 2) + 1 / (1 + r ^ 2))) * r ^ 2
 have c := sub_nonneg.2 a
 --> c : 0 ≤ s - r
 have : 0≤ (s-r)*((s+r)/(s^3*(1+r^2))+2*r*(2+r^2)/(s*(1+r^2)^2)) := by positivity
 refine sub_nonneg.1 (this.trans_eq ?_)
 --> ⊢ (s - r) * ((s + r) / (s ^ 3 * (1 + r ^ 2)) + 2 * r * (2 + r ^ 2) / (s * (1 + r ^ 2) ^ 2)) = … - 2 * (s⁻¹ - r * (1 / (1 + r ^ 2)) * (1 + 1 / (1 + r ^ 2)))
 field_simp; /-> ⊢ (s - r) * ((s + r) * (1 + r ^ 2) + s ^ 2 * r * 2 * (2 + r ^ 2)) = s ^ 2 * (1 + r ^ 2) * 3 + -(r ^ 2 * (1 + r ^ 2 + s ^ 2 * 2)) - s ^ 2 * 2 * ((1 + r ^ 2) ^ 2 - s * r * (1 + r ^ 2 + 1)) -/ ring
def F (e:ℝ) (y:Space) (k:Fin 3) := ∑b:Fin 8,z b*(hh e (‖y-P b‖^2)*(y-P b) k)
def G (e:ℝ) (y:Space) (k:Fin 3) := ∑b:Fin 8,z b*(hh e (‖y-P b‖^2)+2*hd e (‖y-P b‖^2)*(y-P b) k^2)
def W (e:ℝ) (y:Space) := ∑b:Fin 8,z b*(√(‖y-P b‖^2+e))⁻¹
set_option maxHeartbeats 2000000 in
lemma pt (H:Facts) {e} (he:0<e) (y) : ∑k,(F e y k^2-G e y k)≤ 2*(15.84-W e y) := by
 have a : ‖∑b:Fin 8,z b • hh e (‖y-P b‖^2) • (y-P b)‖≤ ∑b:Fin 8,z b*f ‖y-P b‖ := by
  refine norm_sum_le_of_le _ fun b _=>?_
  --> b : Fin 8;  x✝ : b ∈ Finset.univ  ⊢ ‖z ↑b • hh e (‖y - P b‖ ^ 2) • (y - P b)‖ ≤ z ↑b * f ‖y - P b‖
  simp only [norm_smul,Real.norm_eq_abs,abs_of_nonneg (zp _)]
  --> ⊢ z ↑b * (|hh e (‖y - P b‖ ^ 2)| * ‖y - P b‖) ≤ z ↑b * f ‖y - P b‖
  exact mul_le_mul_of_nonneg_left (rad he (norm_nonneg _)).1 (zp _)
 have b := pow_le_pow_left₀ (norm_nonneg _) a 2
 --> b : ‖∑ b, z ↑b • hh e (‖y - P b‖ ^ 2) • (y - P b)‖ ^ 2 ≤ (∑ b, z ↑b * f ‖y - P b‖) ^ 2
 rw [EuclideanSpace.real_norm_sq_eq] at b
 --> b : ∑ i, (∑ b, z ↑b • hh e (‖y - P b‖ ^ 2) • (y - P b)).ofLp i ^ 2 ≤ (∑ b, z ↑b * f ‖y - P b‖) ^ 2
 have c : ∑k,F e y k^2≤ (∑b:Fin 8,z b*f ‖y-P b‖)^2 := by simpa [F] using b
 have : 2*(W e y-∑b:Fin 8,z b*(‖y-P b‖*f ‖y-P b‖*(1+f ‖y-P b‖)))≤ ∑k,G e y k := by
  unfold W G
  --> ⊢ 2 * (∑ b, z ↑b * (√(‖y - P b‖ ^ 2 + e))⁻¹ - …) ≤ ∑ k, ∑ b, z ↑b * (hh e (‖y - P b‖ ^ 2) + 2 * hd e (‖y - P b‖ ^ 2) * (y - P b).ofLp k ^ 2)
  rw [Finset.sum_comm,←Finset.sum_sub_distrib,Finset.mul_sum]
  --> ⊢ ∑ i, 2 * (z ↑i * (√(‖y - P i‖ ^ 2 + e))⁻¹ - z ↑i * (‖y - P i‖ * f ‖y - P i‖ * (1 + f ‖y - P i‖))) ≤ ∑ y_1, ∑ x, z ↑y_1 * (hh e (‖y - P y_1‖ ^ 2) + 2 * hd e (‖y - P y_1‖ ^ 2) * (y - P y_1).ofLp x ^ 2)
  refine Finset.sum_le_sum fun b _=>?_
  --> b : Fin 8;  x✝ : b ∈ Finset.univ
  --> ⊢ 2 * (z ↑b * (√(‖y - P b‖ ^ 2 + e))⁻¹ - z ↑b * (‖y - P b‖ * f ‖y - P b‖ * (1 + f ‖y - P b‖))) ≤ ∑ x, z ↑b * (hh e (‖y - P b‖ ^ 2) + 2 * hd e (‖y - P b‖ ^ 2) * (y - P b).ofLp x ^ 2)
  simp only [←Finset.mul_sum,Finset.sum_add_distrib,←EuclideanSpace.real_norm_sq_eq]
  --> ⊢ … ≤ z ↑b * (∑ x, hh e (‖y - P b‖ ^ 2) + 2 * hd e (‖y - P b‖ ^ 2) * ‖y - P b‖ ^ 2)
  rw [Fin.sum_univ_three]
  --> ⊢ … ≤ z ↑b * (hh e (‖y - P b‖ ^ 2) + hh e (‖y - P b‖ ^ 2) + hh e (‖y - P b‖ ^ 2) + …)
  linarith [mul_le_mul_of_nonneg_left (rad he (norm_nonneg (y-P b))).2 (zp b)]
 rw [Finset.sum_sub_distrib]; /-> ⊢ ∑ x, F e y x ^ 2 - ∑ x, G e y x ≤ 2 * (15.84 - W e y) -/ linarith [geo H y]
abbrev X := Fin 12 → Space
instance : (volume:Measure X).IsAddHaarMeasure := Measure.pi.isAddHaarMeasure _
abbrev S := molecule 12 6 nuclei
def V (i:Fin 12) (k:Fin 3) : X := Pi.single i (EuclideanSpace.single k 1)
set_option maxHeartbeats 2000000 in
lemma ld {e} (he:0<e) (i k) (x:X) : HasLineDerivAt ℝ (fun x:X=>F e (x i) k) (G e (x i) k) x (V i k) := by
 unfold HasLineDerivAt F G
 --> ⊢ HasDerivAt (fun t => (fun x => ∑ b, z ↑b * (hh e (‖x i - P b‖ ^ 2) * (x i - P b).ofLp k)) (x + t • V i k)) (∑ b, z ↑b * (hh e (‖x i - P b‖ ^ 2) + 2 * hd e (‖x i - P b‖ ^ 2) * (x i - P b).ofLp k ^ 2)) 0
 refine HasDerivAt.fun_sum fun b _=>HasDerivAt.const_mul _ ?_
 --> b : Fin 8;  x✝ : b ∈ Finset.univ
 --> ⊢ HasDerivAt (fun t => hh e (‖(x + t • V i k) i - P b‖ ^ 2) * ((x + t • V i k) i - P b).ofLp k) … 0
 have a : HasDerivAt (fun t:ℝ=>(x+t • V i k) i-P b) (EuclideanSpace.single k 1) 0 := by
  simpa [V] using (hasDerivAt_id' (0:ℝ)).smul_const (EuclideanSpace.single k (1:ℝ))
 refine (((der he (sq_nonneg ‖(x+(0:ℝ) • V i k) i-P b‖)).comp 0 a.norm_sq).mul ((EuclideanSpace.proj (𝕜:=ℝ) k).hasFDerivAt.comp_hasDerivAt 0 a)).congr_deriv ?_
 --> ⊢ hd e (‖(x + 0 • V i k) i - P b‖ ^ 2) * (2 * inner ℝ ((x + 0 • V i k) i - P b) (EuclideanSpace.single k 1)) * (⇑(EuclideanSpace.proj k) ∘ fun t => (x + t • V i k) i - P b) 0 + (hh e ∘ fun x_1 => ‖(x + x_1 • V i k) i - P b‖ ^ 2) 0 * (EuclideanSpace.proj k) (EuclideanSpace.single k 1) = hh e (‖x i - P b‖ ^ 2) + …
 simp [EuclideanSpace.inner_single_right]; /-> ⊢ hd e (‖x i - P b‖ ^ 2) * (2 * ((x i).ofLp k - (P b).ofLp k)) * ((x i).ofLp k - (P b).ofLp k) + hh e (‖x i - P b‖ ^ 2) = hh e (‖x i - P b‖ ^ 2) + 2 * hd e (‖x i - P b‖ ^ 2) * ((x i).ofLp k - (P b).ofLp k) ^ 2 -/ ring
set_option maxHeartbeats 2000000 in
lemma ig {p g:X→ℝ} (h:S.IsState p) (c:Continuous g) (o:∀x,p x=0 → fderiv ℝ p x=0 → g x=0) : Integrable g :=
 c.integrable_of_hasCompactSupport (.intro h.2.1 fun x n=>o x (image_eq_zero_of_notMem_tsupport n) (fderiv_of_notMem_tsupport ℝ n))
set_option maxHeartbeats 2000000 in
lemma i2 {p} (h:S.IsState p) : Integrable fun x=>p x^2 := ig h (h.1.continuous.pow 2) (by simp +contextual)
def J (e) (p:X→ℝ) (i k) (x:X) := F e (x i) k*(2*p x*fderiv ℝ p x (V i k))+G e (x i) k*p x^2
set_option maxHeartbeats 2000000 in
lemma ibp {e p} (he:0<e) (h:S.IsState p) (i k) : Integrable (J e p i k) ∧ ∫x,J e p i k x=0 := by
 have := h.1.continuous
 --> this : Continuous p
 have := h.1.continuous_fderiv (by simp)
 --> this : Continuous (fderiv ℝ p)
 have c : Continuous fun x:X=>F e (x i) k := by unfold F hh; /-> ⊢ Continuous fun x => ∑ b, z ↑b * ((√(‖x i - P b‖ ^ 2 + e))⁻¹ * (1 + ‖x i - P b‖ ^ 2)⁻¹ * (x i - P b).ofLp k) -/ fun_prop (disch:=intros;positivity)
 have g : Continuous fun x:X=>G e (x i) k := by unfold G hd hh; /-> ⊢ Continuous fun x => ∑ b, z ↑b * ((√(‖x i - P b‖ ^ 2 + e))⁻¹ * (1 + ‖x i - P b‖ ^ 2)⁻¹ + 2 * (-((√(‖x i - P b‖ ^ 2 + e))⁻¹ * (1 + ‖x i - P b‖ ^ 2)⁻¹) * (1 / (2 * √(‖x i - P b‖ ^ 2 + e) ^ 2) + 1 / (1 + ‖x i - P b‖ ^ 2))) * (x i - P b).ofLp k ^ 2) -/ fun_prop (disch:=intros;positivity)
 have a : Integrable fun x:X=>F e (x i) k*(2*p x*fderiv ℝ p x (V i k)) := ig h (c.mul (by fun_prop)) (by simp +contextual)
 have b : Integrable fun x:X=>G e (x i) k*p x^2 := ig h (g.mul (by fun_prop)) (by simp +contextual)
 have d : Integrable fun x:X=>F e (x i) k*p x^2 := ig h (c.mul (by fun_prop)) (by simp +contextual)
 refine ⟨a.add b,(integral_add a b).trans (eq_neg_iff_add_eq_zero.1 ?_)⟩
 --> ⊢ ∫ (a : X), F e (a i) k * (2 * p a * (fderiv ℝ p a) (V i k)) = -∫ (a : X), G e (a i) k * p a ^ 2
 refine integral_bilinear_hasLineDerivAt_right_eq_neg_left_of_integrable (B:=ContinuousLinearMap.mul ℝ ℝ) (v:=V i k) b a d (fun x _=>ld he i k x) fun x _=>?_
 --> x : X;  x✝ : x ∈ tsupport fun a => F e (a i) k
 --> ⊢ HasLineDerivAt ℝ (fun a => p a ^ 2) (2 * p x * (fderiv ℝ p x) (V i k)) x (V i k)
 simpa using ((h.1.differentiable (by simp) x).hasFDerivAt.pow 2).hasLineDerivAt (V i k)
set_option maxHeartbeats 2000000 in
lemma nu : nuclei=List.ofFn fun b:Fin 8=>(z b,P b) := by simp [nuclei,List.ofFn_succ,z,P]
set_option maxHeartbeats 2000000 in
lemma du (a b : Fin 8) : ‖P a-P b‖≤ (d a b+1)/100 := by
 rw [EuclideanSpace.norm_eq,Real.sqrt_le_iff]
 --> ⊢ 0 ≤ (d ↑a ↑b + 1) / 100 ∧ ∑ i, ‖(P a - P b).ofLp i‖ ^ 2 ≤ ((d ↑a ↑b + 1) / 100) ^ 2
 fin_cases a <;> fin_cases b <;> simp [P,d,Fin.sum_univ_three] <;> norm_num
set_option maxHeartbeats 2000000 in
lemma nr : 21.25≤ nuclearRepulsion nuclei ∧ nuclearRepulsion nuclei<21.4 := by
 have e : nuclearRepulsion nuclei=∑a:Fin 8,∑b:Fin 8,if a.val<b.val then z a*z b/‖P a-P b‖ else 0 := by
  rw [nu]; /-> ⊢ nuclearRepulsion (List.ofFn fun b => (z ↑b, P b)) = ∑ a, ∑ b, if ↑a < ↑b then z ↑a * z ↑b / ‖P a - P b‖ else 0 -/ simp [List.ofFn_succ,nuclearRepulsion,Fin.sum_univ_eight,add_assoc]
 have p (a b:Fin 8) : a.val<b.val → 0<d a b/100 := by fin_cases a <;> fin_cases b <;> norm_num [d]
 rw [e]; constructor
 --> ⊢ 21.25 ≤ ∑ a, ∑ b, if ↑a < ↑b then z ↑a * z ↑b / ‖P a - P b‖ else 0
 · apply le_trans (b:=∑a:Fin 8,∑b:Fin 8,if a.val<b.val then z a*z b/((d a b+1)/100) else 0)
   --> ⊢ 21.25 ≤ ∑ a, ∑ b, if ↑a < ↑b then z ↑a * z ↑b / ((d ↑a ↑b + 1) / 100) else 0
   · simp only [Fin.sum_univ_eight]; norm_num [d,z]
   --> ⊢ (∑ a, ∑ b, if ↑a < ↑b then z ↑a * z ↑b / ((d ↑a ↑b + 1) / 100) else 0) ≤ …
   gcongr 2 with a _ b; split_ifs with h
   --> a : Fin 8;  a✝¹ : a ∈ Finset.univ;  b : Fin 8;  a✝ : b ∈ Finset.univ;  h : ↑a < ↑b
   --> ⊢ z ↑a * z ↑b / ((d ↑a ↑b + 1) / 100) ≤ z ↑a * z ↑b / ‖P a - P b‖
   exacts [div_le_div_of_nonneg_left (mul_nonneg (zp _) (zp _)) ((p a b h).trans_le (dd a b)) (du a b),le_rfl]
 --> ⊢ (∑ a, ∑ b, if ↑a < ↑b then z ↑a * z ↑b / ‖P a - P b‖ else 0) < 21.4
 apply lt_of_le_of_lt (b:=∑a:Fin 8,∑b:Fin 8,if a.val<b.val then z a*z b/(d a b/100) else 0)
 --> ⊢ … ≤ ∑ a, ∑ b, if ↑a < ↑b then z ↑a * z ↑b / (d ↑a ↑b / 100) else 0
 · gcongr 2 with a _ b; split_ifs with h
   --> a : Fin 8;  a✝¹ : a ∈ Finset.univ;  b : Fin 8;  a✝ : b ∈ Finset.univ;  h : ↑a < ↑b
   --> ⊢ z ↑a * z ↑b / ‖P a - P b‖ ≤ z ↑a * z ↑b / (d ↑a ↑b / 100)
   exacts [div_le_div_of_nonneg_left (mul_nonneg (zp _) (zp _)) (p a b h) (dd a b),le_rfl]
 --> ⊢ (∑ a, ∑ b, if ↑a < ↑b then z ↑a * z ↑b / (d ↑a ↑b / 100) else 0) < 21.4
 simp only [Fin.sum_univ_eight]; norm_num [d,z]
def R (x:X) := ∑i,∑j∈Finset.Iio i,1/‖x i-x j‖
set_option maxHeartbeats 2000000 in
lemma po (x:X) : S.potential x=R x-∑i,W 0 (x i)+nuclearRepulsion nuclei := by
 show coulomb _ _+_=_
 --> ⊢ coulomb nuclei x + nuclearRepulsion nuclei = R x - ∑ i, W 0 (x i) + nuclearRepulsion nuclei
 congr 1
 --> ⊢ coulomb nuclei x = R x - ∑ i, W 0 (x i)
 simp only [coulomb,nu,List.map_ofFn,List.sum_ofFn,Finset.sum_sub_distrib]
 --> ⊢ ∑ x_1, ∑ j < x_1, 1 / ‖x x_1 - x j‖ - ∑ x_1, ∑ i, ((fun n => n.1 / ‖x x_1 - n.2‖) ∘ fun b => (z ↑b, P b)) i = R x - ∑ i, W 0 (x i)
 simp [R,W,div_eq_mul_inv]
set_option maxHeartbeats 2000000 in
lemma att (H:Facts) {p} (h:S.IsState p) : Integrable (kinetic S.mass p) ∧ Integrable (fun x=>(∑i,W 0 (x i))*p x^2) ∧ ∫x,(∑i,W 0 (x i))*p x^2≤ (∫x,kinetic S.mass p x)+12*15.84 := by
 have := h.1.continuous
 --> this : Continuous p
 have := h.1.continuous_fderiv (by simp)
 --> this : Continuous (fderiv ℝ p)
 have K : Integrable (kinetic S.mass p) := ig h (by unfold kinetic; fun_prop) (by simp +contextual [kinetic])
 have I {e} (he:0<e) : Integrable fun x=>(∑i,W e (x i))*p x^2 := ig h (by unfold W; fun_prop (disch:=intros;positivity)) (by simp +contextual)
 have B {e} (he:0<e) : ∫x,(∑i,W e (x i))*p x^2≤ (∫x,kinetic S.mass p x)+12*15.84 := by
  have j (a:Fin 12×Fin 3) (_:a∈Finset.univ) := (ibp he h a.1 a.2).1
  --> j : ∀ a ∈ Finset.univ, Integrable (J e p a.1 a.2) volume
  have a := (integrable_finset_sum _ j).div_const 2
  --> a : Integrable (fun x => (∑ i, J e p i.1 i.2 x) / 2) volume
  have b := (i2 h).const_mul (12*15.84)
  --> b : Integrable (fun x => 12 * 15.84 * p x ^ 2) volume
  refine (integral_mono (I he) ((K.add b).add a) fun x=>?_).trans ?_
  --> x : Fin 12 → Space
  --> ⊢ (∑ i, W e (x i)) * p x ^ 2 ≤ ((kinetic S.mass p + fun x => 12 * 15.84 * p x ^ 2) + fun x => (∑ i, J e p i.1 i.2 x) / 2) x
  · have t (i) : W e (x i)*p x^2≤ (∑k,fderiv ℝ p x (V i k)^2/2)+15.84*p x^2+(∑k,J e p i k x)/2 := by
     have s := mul_le_mul_of_nonneg_right (pt H he (x i)) (sq_nonneg (p x))
     --> s : (∑ k, (F e (x i) k ^ 2 - G e (x i) k)) * p x ^ 2 ≤ 2 * (15.84 - W e (x i)) * p x ^ 2
     have q (k) := sq_nonneg (fderiv ℝ p x (V i k)+F e (x i) k*p x)
     --> q : ∀ (k : Fin 3), 0 ≤ ((fderiv ℝ p x) (V i k) + F e (x i) k * p x) ^ 2
     simp only [Fin.sum_univ_three,J] at s ⊢
     --> s : (F e (x i) 0 ^ 2 - G e (x i) 0 + (F e (x i) 1 ^ 2 - G e (x i) 1) + (F e (x i) 2 ^ 2 - G e (x i) 2)) * p x ^ 2 ≤ 2 * (15.84 - W e (x i)) * p x ^ 2
     --> ⊢ W e (x i) * p x ^ 2 ≤ (fderiv ℝ p x) (V i 0) ^ 2 / 2 + (fderiv ℝ p x) (V i 1) ^ 2 / 2 + (fderiv ℝ p x) (V i 2) ^ 2 / 2 + 15.84 * p x ^ 2 + (F e (x i) 0 * (2 * p x * (fderiv ℝ p x) (V i 0)) + G e (x i) 0 * p x ^ 2 + (F e (x i) 1 * (2 * p x * (fderiv ℝ p x) (V i 1)) + G e (x i) 1 * p x ^ 2) + (F e (x i) 2 * (2 * p x * (fderiv ℝ p x) (V i 2)) + G e (x i) 2 * p x ^ 2)) / 2
     linarith [q 0,q 1,q 2]
    simpa [Finset.sum_add_distrib,Finset.sum_mul,Fintype.sum_prod_type,Finset.sum_div,kinetic,S,molecule,V,mul_assoc] using Finset.sum_le_sum (s:=.univ) fun i _=>t i
  --> ⊢ ∫ (x : Fin 12 → Space), ((kinetic S.mass p + fun x => 12 * 15.84 * p x ^ 2) + fun x => (∑ i, J e p i.1 i.2 x) / 2) x ≤ …
  rw [integral_add' (K.add b) a,integral_add' K b,integral_div,integral_finset_sum _ j,integral_const_mul,h.2.2.2]
  --> ⊢ (∫ (a : Fin 12 → Space), kinetic S.mass p a) + 12 * 15.84 * 1 + (∑ i, ∫ (a : X), J e p i.1 i.2 a) / 2 ≤ …
  simp [fun i k=>(ibp he h i k).2]
 let g (e:ℝ) (x:X) := (∑i,W e (x i))*p x^2
 have N (e x) : 0≤ g e x := mul_nonneg (Finset.sum_nonneg fun _ _=>Finset.sum_nonneg fun _ _=>mul_nonneg (zp _) (by positivity)) (sq_nonneg _)
 have A : ∀ᵐx:X,∀i b,x i≠P b := ae_all_iff.2 fun i=>ae_all_iff.2 fun b=>Measure.ae_eval_ne _ i _
 have M (e) : Measurable (g e) := by unfold g W; /-> ⊢ Measurable fun x => (∑ i, ∑ b, z ↑b * (√(‖x i - P b‖ ^ 2 + e))⁻¹) * p x ^ 2 -/ fun_prop
 have Q : ∫⁻x,ENNReal.ofReal (g 0 x)≤ ENNReal.ofReal ((∫x,kinetic S.mass p x)+12*15.84) := by
  have E : ∀ᵐx:X,liminf (fun n:ℕ=>ENNReal.ofReal (g (1/(n+1)) x)) atTop=ENNReal.ofReal (g 0 x) := by
   filter_upwards [A] with x hx
   --> x : X;  hx : ∀ (i : Fin 12) (b : Fin 8), x i ≠ P b
   refine (ENNReal.tendsto_ofReal (Tendsto.mul_const _ (tendsto_finset_sum _ fun i _=>tendsto_finset_sum _ fun b _=>?_))).liminf_eq
   --> i : Fin 12;  x✝¹ : i ∈ Finset.univ;  b : Fin 8;  x✝ : b ∈ Finset.univ
   --> ⊢ Tendsto (fun n => z ↑b * (√(‖x i - P b‖ ^ 2 + 1 / (↑n + 1)))⁻¹) atTop (𝓝 (z ↑b * (√(‖x i - P b‖ ^ 2 + 0))⁻¹))
   exact ((tendsto_one_div_add_atTop_nhds_zero_nat.const_add _).sqrt.inv₀ (by simpa [sub_eq_zero] using hx i b)).const_mul _
  rw [←lintegral_congr_ae E]
  --> ⊢ ∫⁻ (a : X), liminf (fun n => ENNReal.ofReal (g (1 / (↑n + 1)) a)) atTop ≤ …
  refine (lintegral_liminf_le fun n=>(M _).ennreal_ofReal).trans (liminf_le_of_frequently_le' (.of_forall fun n=>?_))
  --> n : ℕ  ⊢ ∫⁻ (a : X), ENNReal.ofReal (g (1 / (↑n + 1)) a) ∂volume ≤ …
  have he : (0:ℝ)<1/(n+1) := by positivity
  exact (ofReal_integral_eq_lintegral_ofReal (I he) (.of_forall (N _))).ge.trans (ENNReal.ofReal_le_ofReal (B he))
 refine ⟨K,⟨(M 0).aestronglyMeasurable,(hasFiniteIntegral_iff_ofReal (.of_forall (N 0))).2 (Q.trans_lt ENNReal.ofReal_lt_top)⟩,?_⟩
 --> ⊢ ∫ (x : Fin 12 → Space), (∑ i, W 0 (x i)) * p x ^ 2 ≤ (∫ (x : Fin 12 → Space), kinetic S.mass p x) + 12 * 15.84
 exact (integral_eq_lintegral_of_nonneg_ae (.of_forall (N 0)) (M 0).aestronglyMeasurable).trans_le (ENNReal.toReal_le_of_le_ofReal ((integral_nonneg (N 1)).trans (B one_pos)) Q)
set_option maxHeartbeats 2000000 in
lemma en (H:Facts) {p} (h:S.IsState p) : -168.83≤ S.energy p ∧ S.energy p≤ (∫x,kinetic S.mass p x)+(∫x,R x*p x^2)+21.4 := by
 obtain ⟨a,b,c⟩ := att H h
 --> a : Integrable (kinetic S.mass p) volume;  b : Integrable (fun x => (∑ i, W 0 (x i)) * p x ^ 2) volume
 --> c : ∫ (x : Fin 12 → Space), (∑ i, W 0 (x i)) * p x ^ 2 ≤ (∫ (x : Fin 12 → Space), kinetic S.mass p x) + 12 * 15.84
 have r : 0≤ ∫x,R x*p x^2 := integral_nonneg fun x=>by unfold R; /-> x : X  ⊢ 0 x ≤ (∑ i, ∑ j < i, 1 / ‖x i - x j‖) * p x ^ 2 -/ positivity
 have k : 0≤ ∫x,kinetic S.mass p x := integral_nonneg fun x=>by dsimp [kinetic,S,molecule]; /-> x : Fin 12 → Space  ⊢ 0 ≤ ∑ i, ∑ k, (fderiv ℝ p x) (Pi.single i (EuclideanSpace.single k 1)) ^ 2 / (2 * 1) -/ positivity
 have w : 0≤ ∫x,(∑i,W 0 (x i))*p x^2 := integral_nonneg fun x=>mul_nonneg (Finset.sum_nonneg fun _ _=>Finset.sum_nonneg fun _ _=>mul_nonneg (zp _) (by positivity)) (sq_nonneg _)
 have n := (i2 h).const_mul (nuclearRepulsion nuclei)
 --> n : Integrable (fun x => nuclearRepulsion nuclei * p x ^ 2) volume
 have j := (a.sub b).add n
 --> j : Integrable ((kinetic S.mass p - fun x => (∑ i, W 0 (x i)) * p x ^ 2) + fun x => nuclearRepulsion nuclei * p x ^ 2) volume
 have E : S.energy p=∫x,((kinetic S.mass p-(fun x=>(∑i,W 0 (x i))*p x^2)+(fun x=>nuclearRepulsion nuclei*p x^2))+(fun x=>R x*p x^2):X→ℝ) x := by
  unfold Particles.energy; congr 1; funext x; simp only [po,Pi.add_apply,Pi.sub_apply]; /-> x : Fin 12 → Space  ⊢ kinetic S.mass p x + (R x - ∑ i, W 0 (x i) + nuclearRepulsion nuclei) * p x ^ 2 = kinetic S.mass p x - (∑ i, W 0 (x i)) * p x ^ 2 + nuclearRepulsion nuclei * p x ^ 2 + R x * p x ^ 2 -/ ring
 rw [E]
 --> ⊢ -168.83 ≤ ∫ (x : Fin 12 → Space), (((kinetic S.mass p - fun x => (∑ i, W 0 (x i)) * p x ^ 2) + fun x => nuclearRepulsion nuclei * p x ^ 2) + fun x => R x * p x ^ 2) x ∧ ∫ (x : Fin 12 → Space), (((kinetic S.mass p - fun x => (∑ i, W 0 (x i)) * p x ^ 2) + fun x => nuclearRepulsion nuclei * p x ^ 2) + fun x => R x * p x ^ 2) x ≤ …
 by_cases i:Integrable fun x=>R x*p x^2
 --> i : Integrable (fun x => R x * p x ^ 2) volume
 · rw [integral_add' j i,integral_add' (a.sub b) n,integral_sub' a b,integral_const_mul,h.2.2.2]
   --> ⊢ -168.83 ≤ ((∫ (a : Fin 12 → Space), kinetic S.mass p a) - ∫ (a : Fin 12 → Space), (∑ i, W 0 (a i)) * p a ^ 2) + nuclearRepulsion nuclei * 1 + ∫ (a : Fin 12 → Space), R a * p a ^ 2 ∧ ((∫ (a : Fin 12 → Space), kinetic S.mass p a) - ∫ (a : Fin 12 → Space), (∑ i, W 0 (a i)) * p a ^ 2) + nuclearRepulsion nuclei * 1 + ∫ (a : Fin 12 → Space), R a * p a ^ 2 ≤ …
   constructor <;> linarith [nr.1,nr.2]
 --> i : ¬Integrable (fun x => R x * p x ^ 2) volume
 rw [integral_undef (mt (integrable_add_iff_integrable_right j).1 i)]
 --> ⊢ -168.83 ≤ 0 ∧ 0 ≤ ((∫ (x : Fin 12 → Space), kinetic S.mass p x) + ∫ (x : X), R x * p x ^ 2) + 21.4
 constructor <;> linarith
set_option maxHeartbeats 2000000 in
lemma sc {p} (h:S.IsState p) {t:ℝ} (ht:0<t) : ∃q,S.IsState q ∧ (∫x,kinetic S.mass q x)=t^2*(∫x,kinetic S.mass p x) ∧ (∫x,R x*q x^2)=t*∫x,R x*p x^2 := by
 have I (g f:X→ℝ) (c:ℝ) (e:∀x,g x=c*(t^36*f (t • x))) : ∫x,g x=c*∫x,f x := by
  have : Module.finrank ℝ X=36 := by simp [X,Module.finrank_pi_fintype]
  simp only [e,integral_const_mul]
  --> ⊢ c * (t ^ 36 * ∫ (a : X), f (t • a)) = c * ∫ (x : X), f x
  rw [Measure.integral_comp_smul_of_nonneg volume f t (hR:=ht.le),this,smul_eq_mul]; /-> ⊢ c * (t ^ 36 * ((t ^ 36)⁻¹ * ∫ (x : X), f x)) = c * ∫ (x : X), f x -/ field_simp
 refine ⟨fun x=>t^18*p (t • x),⟨contDiff_const.mul (h.1.comp (contDiff_const_smul t)),(h.2.1.comp_smul ht.ne').mul_left,fun i j a b x=>?_,?_⟩,I _ _ _ fun x=>?_,I _ _ _ fun x=>?_⟩
 --> i j : Fin 12;  a : i ≠ j;  b : ↑i < 6 ↔ ↑j < 6;  x : Fin 12 → Space
 --> ⊢ (fun x => t ^ 18 * p (t • x)) (x ∘ ⇑(Equiv.swap i j)) = -(fun x => t ^ 18 * p (t • x)) x
 · exact (congrArg (t^18*·) (h.2.2.1 i j a b (t • x))).trans (mul_neg _ _)
 --> ⊢ ∫ (x : Fin 12 → Space), (fun x => t ^ 18 * p (t • x)) x ^ 2 = 1
 · rw [I _ (fun x=>p x^2) 1 (fun x=>by ring),h.2.2.2,one_mul]
 --> x : X  ⊢ kinetic S.mass (fun x => t ^ 18 * p (t • x)) x = t ^ 2 * (t ^ 36 * kinetic S.mass p (t • x))
 · have e := (((h.1.differentiable (by simp) (t • x)).hasFDerivAt.comp x ((hasFDerivAt_id (𝕜:=ℝ) x).const_smul t)).const_mul (t^18)).fderiv
   --> e : fderiv ℝ (fun y => t ^ 18 * (p ∘ HSMul.hSMul t) y) x = t ^ 18 • fderiv ℝ p (t • x) ∘SL (t • ContinuousLinearMap.id ℝ X)
   unfold kinetic
   --> ⊢ ∑ i, ∑ k, (fderiv ℝ (fun x => t ^ 18 * p (t • x)) x) (Pi.single i (EuclideanSpace.single k 1)) ^ 2 / (2 * S.mass i) = t ^ 2 * (t ^ 36 * ∑ i, ∑ k, (fderiv ℝ p (t • x)) (Pi.single i (EuclideanSpace.single k 1)) ^ 2 / (2 * S.mass i))
   erw [e]
   --> ⊢ ∑ i, ∑ k, (t ^ 18 • fderiv ℝ p (t • x) ∘SL (t • ContinuousLinearMap.id ℝ X)) … ^ 2 / (2 * S.mass i) = …
   simp only [Finset.mul_sum]
   --> ⊢ … = ∑ x_1, ∑ i, t ^ 2 * (t ^ 36 * ((fderiv ℝ p (t • x)) (Pi.single x_1 (EuclideanSpace.single i 1)) ^ 2 / (2 * S.mass x_1)))
   refine Finset.sum_congr rfl fun i _=>Finset.sum_congr rfl fun k _=>?_
   --> i : Fin 12;  x✝¹ : i ∈ Finset.univ;  k : Fin 3;  x✝ : k ∈ Finset.univ
   --> ⊢ … = t ^ 2 * (t ^ 36 * ((fderiv ℝ p (t • x)) (Pi.single i (EuclideanSpace.single k 1)) ^ 2 / (2 * S.mass i)))
   simp; /-> ⊢ (t ^ 18 * (t * …)) ^ 2 / (2 * S.mass i) = t ^ 2 * (t ^ 36 * ((fderiv ℝ p (t • x)) (Pi.single i (EuclideanSpace.single k 1)) ^ 2 / (2 * S.mass i))) -/ ring
 --> x : X  ⊢ R x * (fun x => t ^ 18 * p (t • x)) x ^ 2 = t * (t ^ 36 * (R (t • x) * p (t • x) ^ 2))
 have : R (t • x)=R x/t := by
  simp [R,←smul_sub,norm_smul,abs_of_pos ht,div_eq_mul_inv,Finset.sum_mul]
 rw [this]; /-> ⊢ R x * (fun x => t ^ 18 * p (t • x)) x ^ 2 = t * (t ^ 36 * (R x / t * p (t • x) ^ 2)) -/ field_simp
theorem main : Facts → Claim (-168.83) ∧ ¬Claim (21.42) := by
 intro H
 --> H : Facts
 have B : ∀e∈S.energy '' {p|S.IsState p},-168.83≤ e := by rintro _ ⟨p,h,rfl⟩; /-> p : (Fin 12 → Space) → ℝ;  h : p ∈ {p | S.IsState p}  ⊢ -168.83 ≤ S.energy p -/ exact (en H h).1
 change _≤ sInf (S.energy '' _) ∧ ¬_≤ sInf (S.energy '' _)
 --> ⊢ -168.83 ≤ sInf (S.energy '' {ψ | (molecule 12 6 nuclei).IsState ψ}) ∧ ¬21.42 ≤ sInf (S.energy '' {ψ | (molecule 12 6 nuclei).IsState ψ})
 rcases Set.eq_empty_or_nonempty {p|S.IsState p} with e|⟨p,h⟩
 --> e : {p | S.IsState p} = ∅
 · rw [e]; /-> ⊢ -168.83 ≤ sInf (S.energy '' ∅) ∧ ¬21.42 ≤ sInf (S.energy '' ∅) -/ norm_num
 --> p : (Fin 12 → Space) → ℝ;  h : p ∈ {p | S.IsState p}
 refine ⟨le_csInf ⟨_,p,h,rfl⟩ B,fun c=>?_⟩
 --> c : 21.42 ≤ sInf (S.energy '' {ψ | (molecule 12 6 nuclei).IsState ψ})  ⊢ False
 have T : Tendsto (fun t:ℝ=>t^2*(∫x,kinetic S.mass p x)+t*∫x,R x*p x^2) (𝓝[>]0) (𝓝 0) := (Continuous.tendsto' (by fun_prop) 0 0 (by simp)).mono_left nhdsWithin_le_nhds
 obtain ⟨t,a,b⟩ := ((T.eventually_lt_const (show (0:ℝ)<0.01 by norm_num)).and self_mem_nhdsWithin).exists
 --> t : ℝ;  a : (t ^ 2 * ∫ (x : Fin 12 → Space), kinetic S.mass p x) + t * ∫ (x : X), R x * p x ^ 2 < 1e-2
 --> b : 0 < t
 obtain ⟨q,s,e,f⟩ := sc h b
 --> q : (Fin 12 → Space) → ℝ;  s : S.IsState q
 --> e : ∫ (x : Fin 12 → Space), kinetic S.mass q x = t ^ 2 * ∫ (x : Fin 12 → Space), kinetic S.mass p x
 --> f : ∫ (x : X), R x * q x ^ 2 = t * ∫ (x : X), R x * p x ^ 2
 linarith [(en H s).2,csInf_le ⟨_,B⟩ ⟨q,s,rfl⟩]
```
